# MgSiNH₅: total scattering: bounds proved in Lean

## Problem

I want rigorous lower and upper bounds on the total X-ray scattering intensity, averaged over orientations, in the ground state of the molecule MgSiNH₅ (SMILES N[SiH2][MgH]). That is the mean of Σ sin(q rᵢⱼ)/(q rᵢⱼ) over all i and j, where each term with i = j counts as 1 and q = 0.74 bohr⁻¹. The Hamiltonian is the nonrelativistic Coulomb one, with fixed point nuclei, whose positions the Lean file below gives in bohr. If the lowest level is degenerate, I want the least value over its real wave functions.

## Result

The exact value is between 0 and 1444.000000000001.

## The claim in Lean 4

```lean
import Mathlib

open MeasureTheory

abbrev Space := EuclideanSpace ℝ (Fin 3)

/-- `N` quantum particles: their masses, their potential energy, and a condition on their wave function. -/
structure Particles (N : ℕ) where
  mass : Fin N → ℝ
  potential : (Fin N → Space) → ℝ
  Allowed : ((Fin N → Space) → ℝ) → Prop

def Particles.IsState {N : ℕ} (S : Particles N) (ψ : (Fin N → Space) → ℝ) : Prop :=
  ContDiff ℝ (⊤ : ℕ∞) ψ ∧ HasCompactSupport ψ ∧ S.Allowed ψ ∧ ∫ x, ψ x ^ 2 = 1

noncomputable def kinetic {N : ℕ} (mass : Fin N → ℝ) (ψ : (Fin N → Space) → ℝ)
    (x : Fin N → Space) : ℝ :=
  ∑ i, ∑ k, fderiv ℝ ψ x (Pi.single i (EuclideanSpace.single k 1)) ^ 2 / (2 * mass i)

noncomputable def Particles.energy {N : ℕ} (S : Particles N) (ψ : (Fin N → Space) → ℝ) : ℝ :=
  ∫ x, (kinetic S.mass ψ x + S.potential x * ψ x ^ 2)

noncomputable def Particles.groundEnergy {N : ℕ} (S : Particles N) : ℝ :=
  sInf (S.energy '' {ψ | S.IsState ψ})

/-- The Pauli principle for electrons, of which the first `up` have spin up and the rest spin down. -/
def Pauli {N : ℕ} (up : ℕ) (ψ : (Fin N → Space) → ℝ) : Prop :=
  ∀ i j : Fin N, i ≠ j → (i.val < up ↔ j.val < up) → ∀ x, ψ (x ∘ Equiv.swap i j) = -ψ x

/-- The Coulomb energy of electrons at `x`, among nuclei given as (charge, position). -/
noncomputable def coulomb {N : ℕ} (nuclei : List (ℝ × Space)) (x : Fin N → Space) : ℝ :=
  ∑ i, ((∑ j ∈ Finset.Iio i, 1 / ‖x i - x j‖) - (nuclei.map fun n => n.1 / ‖x i - n.2‖).sum)

/-- The Coulomb repulsion of the nuclei, with each pair counted once. -/
noncomputable def nuclearRepulsion : List (ℝ × Space) → ℝ
  | [] => 0
  | n :: rest => (rest.map fun m => n.1 * m.1 / ‖n.2 - m.2‖).sum + nuclearRepulsion rest

/-- `N` electrons, `up` of them with spin up, among fixed nuclei. -/
noncomputable def molecule (N up : ℕ) (nuclei : List (ℝ × Space)) : Particles N where
  mass _ := 1
  potential x := coulomb nuclei x + nuclearRepulsion nuclei
  Allowed := Pauli up

/-- The same particles, with a further condition on their wave function. -/
def Particles.restrict {N : ℕ} (S : Particles N) (P : ((Fin N → Space) → ℝ) → Prop) : Particles N :=
  { S with Allowed := fun ψ => S.Allowed ψ ∧ P ψ }

/-- The same particles, with `V` added to their potential energy. -/
def Particles.perturb {N : ℕ} (S : Particles N) (V : (Fin N → Space) → ℝ) : Particles N :=
  { S with potential := fun x => S.potential x + V x }

/-- The energy levels, by the min-max principle. They are counted from 0, with multiplicity. -/
noncomputable def Particles.level {N : ℕ} (S : Particles N) (k : ℕ) : ℝ :=
  sInf {E | ∃ ψ : Fin (k + 1) → (Fin N → Space) → ℝ, ∀ c : Fin (k + 1) → ℝ, ∑ a, c a ^ 2 = 1 →
    S.IsState (∑ a, c a • ψ a) ∧ S.energy (∑ a, c a • ψ a) ≤ E}

noncomputable def mean {N : ℕ} (f ψ : (Fin N → Space) → ℝ) : ℝ :=
  ∫ x, f x * ψ x ^ 2

/-- The value of `A` in the ground state, or its least value if there are several: the lower limit of
`A ψ` as the energy of `ψ` tends to the lowest. -/
noncomputable def Particles.groundValue {N : ℕ} (S : Particles N) (A : ((Fin N → Space) → ℝ) → ℝ) : ℝ :=
  sSup {a | ∃ ε > 0, ∀ ψ, S.IsState ψ → S.energy ψ ≤ S.groundEnergy + ε → a ≤ A ψ}

noncomputable def nuclei : List (ℝ × Space) :=
  [(7, !₂[-0.141, -2.153, 1.689]), (14, !₂[0.04, 1.169, 1.455]), (12, !₂[-0.065, 0.209, -3.09]),
   (1, !₂[1.367, -3.096, 0.976]), (1, !₂[-0.498, -2.879, 3.422]), (1, !₂[-2.129, 1.896, 3.087]),
   (1, !₂[2.236, 2.086, 3.004]), (1, !₂[0.24, -1.811, -5.604])]

noncomputable def quantity : ℝ :=
  (molecule 38 19 nuclei).groundValue (mean fun x => ∑ i, ∑ j, Real.sinc (0.74 * ‖x i - x j‖))

def Claim (bound : ℝ) : Prop :=
  bound ≤ quantity
```

No numerical facts are assumed, so `Facts` below is just `True`.

## Proof

Comments that start with `-->` or `/->` are Lean's own output: what is new in the first goal and its hypotheses before the next tactic, apart from very long entries. In them, … is a subterm that hasn't changed since that goal or hypothesis was last shown.

```lean
lemma disk (c : ℝ) : volume.real {y : Fin 2 → ℝ | y 0^2+y 1^2<c} = Real.pi * max c 0 := …  -- left out, as it's proved elsewhere
noncomputable def G (r R : ℝ) := ∫ t in -R..R, (R^2-t^2)*Real.cos (r*t)
lemma ib (f : Space → ℝ) (h : Continuous f) (R : ℝ) : IntegrableOn f (Metric.ball 0 R) :=
  (h.continuousOn.integrableOn_compact (isCompact_closedBall 0 R)).mono_set Metric.ball_subset_closedBall
lemma slice (r R : ℝ) (h : 0<R) : ∫ k in Metric.ball (0:Space) R, Real.cos (r*k 0) = Real.pi*G r R := by
  let e : (ℝ × (Fin 2 → ℝ)) ≃ᵐ Space := (MeasurableEquiv.piFinSuccAbove (fun _ : Fin 3 => ℝ) 0).symm.trans (MeasurableEquiv.toLp 2 _)
  have m : MeasurePreserving e (volume.prod volume) volume := (PiLp.volume_preserving_toLp (Fin 3)).comp (volume_preserving_piFinSuccAbove (fun _ : Fin 3 => ℝ) 0).symm
  let f := (Metric.ball (0:Space) R).indicator fun k => Real.cos (r*k 0)
  have i : Integrable f := (ib _ (by fun_prop) R).integrable_indicator measurableSet_ball
  rw [← integral_indicator measurableSet_ball, ← m.integral_comp']
  --> ⊢ ∫ (x : ℝ × (Fin 2 → ℝ)), (Metric.ball 0 R).indicator (fun k => Real.cos (r * k.ofLp 0)) (e x) ∂volume.prod volume = Real.pi * G r R
  refine (integral_prod _ (m.integrable_comp_of_integrable i)).trans ?_
  --> ⊢ ∫ (x : ℝ) (y : Fin 2 → ℝ), (f ∘ ⇑e) (x, y) = Real.pi * G r R
  have a (t y) : (f ∘ e) (t,y) = {y : Fin 2 → ℝ | y 0^2+y 1^2<R^2-t^2}.indicator (fun _ => Real.cos (r*t)) y := by
    have b : e (t,y) ∈ Metric.ball 0 R ↔ y 0^2+y 1^2<R^2-t^2 := by
      rw [mem_ball_zero_iff, EuclideanSpace.norm_eq, Real.sqrt_lt' h, Fin.sum_univ_three]
      --> ⊢ ‖(e (t, y)).ofLp 0‖ ^ 2 + ‖(e (t, y)).ofLp 1‖ ^ 2 + ‖(e (t, y)).ofLp 2‖ ^ 2 < R ^ 2 ↔ y 0 ^ 2 + y 1 ^ 2 < R ^ 2 - t ^ 2
      change |t|^2+|y 0|^2+|y 1|^2<_ ↔ _
      --> ⊢ |t| ^ 2 + |y 0| ^ 2 + |y 1| ^ 2 < R ^ 2 ↔ y 0 ^ 2 + y 1 ^ 2 < R ^ 2 - t ^ 2
      simp only [sq_abs]
      --> ⊢ t ^ 2 + y 0 ^ 2 + y 1 ^ 2 < R ^ 2 ↔ y 0 ^ 2 + y 1 ^ 2 < R ^ 2 - t ^ 2
      constructor <;> intro <;> linarith
    simp only [Function.comp,f,Set.indicator,b,Set.mem_setOf_eq]
    --> ⊢ (if y 0 ^ 2 + y 1 ^ 2 < R ^ 2 - t ^ 2 then Real.cos (r * (e (t, y)).ofLp 0) else 0) = if y 0 ^ 2 + y 1 ^ 2 < R ^ 2 - t ^ 2 then Real.cos (r * t) else 0
    rfl
  --> a : ∀ (t : ℝ) (y : Fin 2 → ℝ), (f ∘ ⇑e) (t, y) = {y | y 0 ^ 2 + y 1 ^ 2 < R ^ 2 - t ^ 2}.indicator (fun x => Real.cos (r * t)) y
  have b (c:ℝ) : MeasurableSet {y : Fin 2 → ℝ | y 0^2+y 1^2<c} := measurableSet_lt (by fun_prop) (by fun_prop)
  simp only [a,integral_indicator_const _ (b _),disk]
  --> ⊢ ∫ (x : ℝ), (Real.pi * max (R ^ 2 - x ^ 2) 0) • Real.cos (r * x) = Real.pi * G r R
  rw [G,intervalIntegral.integral_of_le (by linarith),← integral_indicator measurableSet_Ioc,← integral_const_mul]
  --> ⊢ … = ∫ (a : ℝ), Real.pi * (Set.Ioc (-R) R).indicator (fun x => (R ^ 2 - x ^ 2) * Real.cos (r * x)) a ∂volume
  congr 1; ext t
  --> t : ℝ
  --> ⊢ (Real.pi * max (R ^ 2 - t ^ 2) 0) • Real.cos (r * t) = Real.pi * (Set.Ioc (-R) R).indicator … t
  by_cases c : t ∈ Set.Ioc (-R) R
  --> c : t ∈ Set.Ioc (-R) R
  · rw [Set.indicator_of_mem c,max_eq_left (by nlinarith [c.1,c.2]),smul_eq_mul,mul_assoc]
  --> c : t ∉ Set.Ioc (-R) R
  · rw [Set.indicator_of_notMem c,max_eq_right]
    --> ⊢ (Real.pi * 0) • Real.cos (r * t) = Real.pi * 0
    · simp
    --> ⊢ R ^ 2 - t ^ 2 ≤ 0
    · simp only [Set.mem_Ioc,not_and_or,not_lt,not_le] at c
      --> c : t ≤ -R ∨ R < t
      rcases c with c|c <;> nlinarith
lemma rot (x : Space) (R : ℝ) (h : 0<R) : ∫ k in Metric.ball (0:Space) R, Real.cos (inner ℝ x k) = Real.pi*G ‖x‖ R := by
  let v : Space := EuclideanSpace.single 0 ‖x‖
  obtain ⟨e,he⟩ : ∃ e : Space ≃ₗᵢ[ℝ] Space, e v=x := ⟨_,Submodule.reflection_sub (by simp [v])⟩
  have a (k) : inner ℝ x (e k) = ‖x‖*k 0 := by
    conv_lhs => rw [← he,e.inner_map_map]
    --> ⊢ inner ℝ v k = ‖x‖ * k.ofLp 0
    simp [v,EuclideanSpace.inner_single_left]
  rw [← slice _ _ h,← e.measurePreserving.setIntegral_preimage_emb e.toHomeomorph.measurableEmbedding]
  --> ⊢ ∫ (x_1 : Space) in ⇑e ⁻¹' Metric.ball 0 R, Real.cos (inner ℝ x (e x_1)) ∂volume = ∫ (k : Space) in Metric.ball 0 R, Real.cos (‖x‖ * k.ofLp 0)
  simp [a]
lemma der (r R : ℝ) (h : 0<R) : HasDerivAt (G r) (4*R^2*Real.sinc (R*r)) R := by
  have a (f : ℝ → ℝ) (c : Continuous f) : HasDerivAt (fun s => ∫ t in -s..s, f t) (f R+f (-R)) R := by
    have d (s) := (c.integral_hasStrictDerivAt 0 s).hasDerivAt
    --> d : ∀ (s : ℝ), HasDerivAt (fun u => ∫ (x : ℝ) in 0..u, f x) (f s) s
    have e := (d R).fun_sub ((d (-R)).comp R (hasDerivAt_neg R))
    --> e : HasDerivAt (fun i => (∫ (x : ℝ) in 0..i, f x) - ((fun u => ∫ (x : ℝ) in 0..u, f x) ∘ Neg.neg) i) (f R - f (-R) * -1) R
    simpa [intervalIntegral.integral_interval_sub_left (c.intervalIntegrable _ _) (c.intervalIntegrable _ _)] using e
  have b : G r = fun s => s^2*(∫ t in -s..s, Real.cos (r*t))-∫ t in -s..s, t^2*Real.cos (r*t) := by
    ext s
    --> s : ℝ
    --> ⊢ G r s = (s ^ 2 * ∫ (t : ℝ) in -s..s, Real.cos (r * t)) - ∫ (t : ℝ) in -s..s, t ^ 2 * Real.cos (r * t)
    simp only [G,sub_mul]
    --> ⊢ ∫ (t : ℝ) in -s..s, s ^ 2 * Real.cos (r * t) - t ^ 2 * Real.cos (r * t) = …
    rw [intervalIntegral.integral_sub,intervalIntegral.integral_const_mul] <;> exact Continuous.intervalIntegrable (by fun_prop) _ _
  rw [b]
  --> ⊢ HasDerivAt (fun s => (s ^ 2 * ∫ (t : ℝ) in -s..s, Real.cos (r * t)) - ∫ (t : ℝ) in -s..s, t ^ 2 * Real.cos (r * t)) (4 * R ^ 2 * Real.sinc (R * r)) R
  refine (((hasDerivAt_pow 2 R).fun_mul (a (fun t => Real.cos (r*t)) (by fun_prop))).fun_sub (a (fun t => t^2*Real.cos (r*t)) (by fun_prop))).congr_deriv ?_
  --> ⊢ (↑2 * R ^ (2 - 1) * ∫ (t : ℝ) in -R..R, Real.cos (r * t)) + R ^ 2 * (Real.cos (r * R) + Real.cos (r * -R)) - (R ^ 2 * Real.cos (r * R) + (-R) ^ 2 * Real.cos (r * -R)) = 4 * R ^ 2 * Real.sinc (R * r)
  by_cases z : r=0
  --> z : r = 0
  · simp [z]; /-> ⊢ 2 * R * (R + R) + R ^ 2 * (1 + 1) - (R ^ 2 + R ^ 2) = 4 * R ^ 2 -/ ring
  --> z : ¬r = 0
  · rw [intervalIntegral.integral_comp_mul_left Real.cos z,mul_comm R r,Real.sinc_of_ne_zero (mul_ne_zero z h.ne')]
    --> ⊢ (↑2 * R ^ (2 - 1) * r⁻¹ • ∫ (x : ℝ) in r * -R..r * R, Real.cos x) + … - … = 4 * R ^ 2 * (Real.sin (r * R) / (r * R))
    simp
    --> ⊢ 2 * R * (r⁻¹ * (Real.sin (r * R) + Real.sin (r * R))) + R ^ 2 * (Real.cos (r * R) + Real.cos (r * R)) - (R ^ 2 * Real.cos (r * R) + R ^ 2 * Real.cos (r * R)) = …
    field_simp
    --> ⊢ (1 + 1) * (2 * Real.sin (R * r) + R * r * Real.cos (R * r) - R * r * Real.cos (R * r)) = Real.sin (R * r) * 4
    ring
lemma psd (x : Fin 38 → Space) (q : ℝ) (h : 0<q) : 0 ≤ ∑ i, ∑ j, Real.sinc (q*‖x i-x j‖) := …  -- left out, as it's proved elsewhere
lemma bd (S : Particles 38) (f) (l : ∀ x, 0 ≤ f x) (u : ∀ x, f x ≤ (1444:ℝ)) : 0 ≤ S.groundValue (mean f) ∧ S.groundValue (mean f) ≤ 1444 := …  -- left out, as it's proved elsewhere
theorem main : Facts → Claim (0) ∧ ¬Claim (1444.000000000001) := by
  intro _
  --> a✝ : Facts
  have h : 0 ≤ quantity ∧ quantity ≤ 1444 := bd _ _ (fun x => psd x _ (by norm_num)) fun x =>
    (Finset.sum_le_sum fun i _ => Finset.sum_le_sum fun j _ => Real.sinc_le_one _).trans (by norm_num)
  exact ⟨h.1,fun c => absurd (le_trans c h.2) (by norm_num)⟩
```
